# MgSiNH₅: total scattering: bounds proved in Lean

## Problem

I want rigorous lower and upper bounds on the total X-ray scattering intensity, averaged over orientations, in the ground state of the molecule MgSiNH₅ (SMILES N[SiH2][MgH]). That is the mean of Σ sin(q rᵢⱼ)/(q rᵢⱼ) over all i and j, where each term with i = j counts as 1 and q = 0.74 bohr⁻¹. The Hamiltonian is the nonrelativistic Coulomb one, with fixed point nuclei, whose positions the Lean file below gives in bohr. If the lowest level is degenerate, I want the least value over its real wave functions.

## Result

The exact value is between 0.0 and 1444.000000000000001.

## The claim in Lean 4

```lean
import Mathlib

open MeasureTheory

abbrev Space := EuclideanSpace ℝ (Fin 3)

/-- `N` quantum particles: their masses, their potential energy, and a condition on their wave function. -/
structure Particles (N : ℕ) where
  mass : Fin N → ℝ
  potential : (Fin N → Space) → ℝ
  Allowed : ((Fin N → Space) → ℝ) → Prop

def Particles.IsState {N : ℕ} (S : Particles N) (ψ : (Fin N → Space) → ℝ) : Prop :=
  ContDiff ℝ (⊤ : ℕ∞) ψ ∧ HasCompactSupport ψ ∧ S.Allowed ψ ∧ ∫ x, ψ x ^ 2 = 1

noncomputable def kinetic {N : ℕ} (mass : Fin N → ℝ) (ψ : (Fin N → Space) → ℝ)
    (x : Fin N → Space) : ℝ :=
  ∑ i, ∑ k, fderiv ℝ ψ x (Pi.single i (EuclideanSpace.single k 1)) ^ 2 / (2 * mass i)

noncomputable def Particles.energy {N : ℕ} (S : Particles N) (ψ : (Fin N → Space) → ℝ) : ℝ :=
  ∫ x, (kinetic S.mass ψ x + S.potential x * ψ x ^ 2)

noncomputable def Particles.groundEnergy {N : ℕ} (S : Particles N) : ℝ :=
  sInf (S.energy '' {ψ | S.IsState ψ})

/-- The Pauli principle for electrons, of which the first `up` have spin up and the rest spin down. -/
def Pauli {N : ℕ} (up : ℕ) (ψ : (Fin N → Space) → ℝ) : Prop :=
  ∀ i j : Fin N, i ≠ j → (i.val < up ↔ j.val < up) → ∀ x, ψ (x ∘ Equiv.swap i j) = -ψ x

/-- The Coulomb energy of electrons at `x`, among nuclei given as (charge, position). -/
noncomputable def coulomb {N : ℕ} (nuclei : List (ℝ × Space)) (x : Fin N → Space) : ℝ :=
  ∑ i, ((∑ j ∈ Finset.Iio i, 1 / ‖x i - x j‖) - (nuclei.map fun n => n.1 / ‖x i - n.2‖).sum)

/-- The Coulomb repulsion of the nuclei, with each pair counted once. -/
noncomputable def nuclearRepulsion : List (ℝ × Space) → ℝ
  | [] => 0
  | n :: rest => (rest.map fun m => n.1 * m.1 / ‖n.2 - m.2‖).sum + nuclearRepulsion rest

/-- `N` electrons, `up` of them with spin up, among fixed nuclei. -/
noncomputable def molecule (N up : ℕ) (nuclei : List (ℝ × Space)) : Particles N where
  mass _ := 1
  potential x := coulomb nuclei x + nuclearRepulsion nuclei
  Allowed := Pauli up

/-- The same particles, with a further condition on their wave function. -/
def Particles.restrict {N : ℕ} (S : Particles N) (P : ((Fin N → Space) → ℝ) → Prop) : Particles N :=
  { S with Allowed := fun ψ => S.Allowed ψ ∧ P ψ }

/-- The same particles, with `V` added to their potential energy. -/
def Particles.perturb {N : ℕ} (S : Particles N) (V : (Fin N → Space) → ℝ) : Particles N :=
  { S with potential := fun x => S.potential x + V x }

/-- The energy levels, by the min-max principle. They are counted from 0, with multiplicity. -/
noncomputable def Particles.level {N : ℕ} (S : Particles N) (k : ℕ) : ℝ :=
  sInf {E | ∃ ψ : Fin (k + 1) → (Fin N → Space) → ℝ, ∀ c : Fin (k + 1) → ℝ, ∑ a, c a ^ 2 = 1 →
    S.IsState (∑ a, c a • ψ a) ∧ S.energy (∑ a, c a • ψ a) ≤ E}

noncomputable def mean {N : ℕ} (f ψ : (Fin N → Space) → ℝ) : ℝ :=
  ∫ x, f x * ψ x ^ 2

/-- The value of `A` in the ground state, or its least value if there are several: the lower limit of
`A ψ` as the energy of `ψ` tends to the lowest. -/
noncomputable def Particles.groundValue {N : ℕ} (S : Particles N) (A : ((Fin N → Space) → ℝ) → ℝ) : ℝ :=
  sSup {a | ∃ ε > 0, ∀ ψ, S.IsState ψ → S.energy ψ ≤ S.groundEnergy + ε → a ≤ A ψ}

noncomputable def nuclei : List (ℝ × Space) :=
  [(7, !₂[-0.141, -2.153, 1.689]), (14, !₂[0.04, 1.169, 1.455]), (12, !₂[-0.065, 0.209, -3.09]),
   (1, !₂[1.367, -3.096, 0.976]), (1, !₂[-0.498, -2.879, 3.422]), (1, !₂[-2.129, 1.896, 3.087]),
   (1, !₂[2.236, 2.086, 3.004]), (1, !₂[0.24, -1.811, -5.604])]

noncomputable def quantity : ℝ :=
  (molecule 38 19 nuclei).groundValue (mean fun x => ∑ i, ∑ j, Real.sinc (0.74 * ‖x i - x j‖))

def Claim (bound : ℝ) : Prop :=
  bound ≤ quantity
```

No numerical facts are assumed, so `Facts` below is just `True`.

## Proof

Comments that start with `-->` or `/->` are Lean's own output: what is new in the first goal and its hypotheses before the next tactic, apart from very long entries. In them, … is a subterm that hasn't changed since that goal or hypothesis was last shown.

```lean
lemma disc (c:ℝ) : volume.real {y:Fin 2→ℝ | y 0^2+y 1^2<c} = Real.pi*max c 0 := by
  have h := (PiLp.volume_preserving_toLp (Fin 2)).measure_preimage (measurableSet_ball (x:=0) (ε:=√c)).nullMeasurableSet
  --> h : volume (WithLp.toLp 2 ⁻¹' Metric.ball 0 √c) = volume (Metric.ball 0 √c)
  have e : WithLp.toLp 2 ⁻¹' Metric.ball (0:EuclideanSpace ℝ (Fin 2)) √c = {y:Fin 2→ℝ | y 0^2+y 1^2<c} := by
    ext y
    --> y : (i : Fin 2) → (fun x => ℝ) i
    --> ⊢ y ∈ WithLp.toLp 2 ⁻¹' Metric.ball 0 √c ↔ y ∈ {y | y 0 ^ 2 + y 1 ^ 2 < c}
    simp [EuclideanSpace.norm_eq, Real.sqrt_lt_sqrt_iff (show 0≤y 0^2+y 1^2 by positivity)]
  rw [Measure.real,←e,h]
  --> ⊢ (volume (Metric.ball 0 √c)).toReal = Real.pi * max c 0
  simp [Real.sq_sqrt',Real.pi_pos.le,mul_comm]
lemma ib {f:Space→ℝ} (h:Continuous f) (R:ℝ) : IntegrableOn f (Metric.ball 0 R) :=
  (h.continuousOn.integrableOn_compact (isCompact_closedBall 0 R)).mono_set Metric.ball_subset_closedBall
lemma sli (R r:ℝ) (h:0<R) : ∫ k:Space in Metric.ball 0 R, Real.cos (r*k 0) = ∫ t in -R..R, Real.pi*(R^2-t^2)*Real.cos (r*t) := by
  let e := (MeasurableEquiv.piFinSuccAbove (fun _:Fin 3=>ℝ) 0).symm.trans (MeasurableEquiv.toLp 2 (Fin 3→ℝ))
  have m : MeasurePreserving e (volume.prod volume) volume := (PiLp.volume_preserving_toLp (Fin 3)).comp (volume_preserving_piFinSuccAbove (fun _:Fin 3=>ℝ) 0).symm
  have i := (ib (f:=fun k=>Real.cos (r*k 0)) (by fun_prop) R).integrable_indicator measurableSet_ball
  --> i : Integrable ((Metric.ball 0 R).indicator fun k => Real.cos (r * k.ofLp 0)) volume
  rw [←integral_indicator measurableSet_ball,←m.integral_comp']
  --> ⊢ ∫ (x : ℝ × (Fin 2 → ℝ)), (Metric.ball 0 R).indicator (fun k => Real.cos (r * k.ofLp 0)) (e x) ∂volume.prod volume = …
  refine (integral_prod _ (m.integrable_comp_of_integrable i)).trans ?_
  --> ⊢ ∫ (x : ℝ) (y : Fin 2 → ℝ), (((Metric.ball 0 R).indicator fun k => Real.cos (r * k.ofLp 0)) ∘ ⇑e) (x, y) = …
  rw [intervalIntegral.integral_of_le (by linarith),←integral_indicator measurableSet_Ioc]
  --> ⊢ … = ∫ (x : ℝ), (Set.Ioc (-R) R).indicator (fun x => Real.pi * (R ^ 2 - x ^ 2) * Real.cos (r * x)) x ∂volume
  congr 1; ext t
  --> t : ℝ  ⊢ ∫ (y : Fin 2 → ℝ), … (t, y) = (Set.Ioc (-R) R).indicator … t
  trans ∫ y, {y:Fin 2→ℝ | y 0^2+y 1^2<R^2-t^2}.indicator (fun _=>Real.cos (r*t)) y
  --> ⊢ … = ∫ (y : Fin 2 → ℝ), {y | y 0 ^ 2 + y 1 ^ 2 < R ^ 2 - t ^ 2}.indicator (fun x => Real.cos (r * t)) y
  · congr 1; ext y
    --> y : Fin 2 → ℝ
    --> ⊢ (((Metric.ball 0 R).indicator fun k => Real.cos (r * k.ofLp 0)) ∘ ⇑e) (t, y) = {y | y 0 ^ 2 + y 1 ^ 2 < R ^ 2 - t ^ 2}.indicator (fun x => Real.cos (r * t)) y
    have a : e (t,y) 0=t := rfl
    have b : e (t,y) 1=y 0 := rfl
    have c : e (t,y) 2=y 1 := rfl
    simp [Set.indicator,EuclideanSpace.norm_eq,Real.sqrt_lt' h,Fin.sum_univ_three,a,b,c,lt_sub_iff_add_lt',add_assoc]
  --> ⊢ ∫ (y : Fin 2 → ℝ), {y | y 0 ^ 2 + y 1 ^ 2 < R ^ 2 - t ^ 2}.indicator (fun x => Real.cos (r * t)) y = …
  rw [integral_indicator_const _ (measurableSet_lt (by fun_prop) (by fun_prop)),disc]
  --> ⊢ (Real.pi * max (R ^ 2 - t ^ 2) 0) • Real.cos (r * t) = …
  by_cases p:t∈Set.Ioc (-R) R
  --> p : t ∈ Set.Ioc (-R) R
  · rw [Set.indicator_of_mem p,max_eq_left (by nlinarith [p.1,p.2])]; /-> ⊢ (Real.pi * (R ^ 2 - t ^ 2)) • Real.cos (r * t) = Real.pi * (R ^ 2 - t ^ 2) * Real.cos (r * t) -/ rfl
  --> p : t ∉ Set.Ioc (-R) R
  · rw [Set.indicator_of_notMem p,max_eq_right]
    --> ⊢ (Real.pi * 0) • Real.cos (r * t) = 0
    · simp
    --> ⊢ R ^ 2 - t ^ 2 ≤ 0
    by_contra q
    --> q : ¬R ^ 2 - t ^ 2 ≤ 0  ⊢ False
    exact p ⟨by nlinarith,by nlinarith⟩
lemma rot (v:Space) (R:ℝ) : ∫ k:Space in Metric.ball 0 R, Real.cos (inner ℝ v k) = ∫ k:Space in Metric.ball 0 R, Real.cos (‖v‖*k 0) := by
  obtain ⟨e,h⟩ : ∃ e:Space≃ₗᵢ[ℝ]Space, e v=EuclideanSpace.single 0 ‖v‖ := ⟨_,Submodule.reflection_sub (by simp)⟩
  rw [←e.measurePreserving.setIntegral_preimage_emb e.toHomeomorph.measurableEmbedding (fun k=>Real.cos (‖v‖*k 0))]
  --> ⊢ … = ∫ (x : Space) in ⇑e ⁻¹' Metric.ball 0 R, Real.cos (‖v‖ * (e x).ofLp 0) ∂volume
  rw [show e ⁻¹' Metric.ball 0 R=Metric.ball 0 R by ext; /-> ⊢ x✝ ∈ ⇑e ⁻¹' Metric.ball 0 R ↔ x✝ ∈ Metric.ball 0 R -/ simp]
  --> ⊢ … = ∫ (x : Space) in Metric.ball 0 R, Real.cos (‖v‖ * (e x).ofLp 0) ∂volume
  congr 1; ext k
  --> k : Space  ⊢ Real.cos (inner ℝ v k) = Real.cos (‖v‖ * (e k).ofLp 0)
  rw [←e.inner_map_map,h,EuclideanSpace.inner_single_left]; /-> ⊢ Real.cos ((starRingEnd ℝ) ‖v‖ * (e k).ofLp 0) = Real.cos (‖v‖ * (e k).ofLp 0) -/ simp
lemma der (r:ℝ) : HasDerivAt (fun R:ℝ=>∫ t in -R..R, Real.pi*(R^2-t^2)*Real.cos (r*t)) (4*Real.pi*Real.sinc r) 1 := by
  have d (f:ℝ→ℝ) (h:Continuous f) : HasDerivAt (fun R=>∫ t in -R..R,f t) (f 1+f (-1)) 1 := by
    have a := fun x=>(h.integral_hasStrictDerivAt 0 x).hasDerivAt
    --> a : ∀ (x : ℝ), HasDerivAt (fun u => ∫ (x : ℝ) in 0..u, f x) (f x) x
    have b := (a 1).fun_sub ((a (-1)).comp 1 (hasDerivAt_neg (1:ℝ)))
    --> b : HasDerivAt (fun i => (∫ (x : ℝ) in 0..i, f x) - ((fun u => ∫ (x : ℝ) in 0..u, f x) ∘ Neg.neg) i) (f 1 - f (-1) * -1) 1
    simpa [intervalIntegral.integral_interval_sub_left (h.intervalIntegrable _ _) (h.intervalIntegrable _ _)] using b
  have s : ∫ t in (-1:ℝ)..1,Real.cos (r*t)=2*Real.sinc r := by
    by_cases h:r=0
    --> h : r = 0
    · norm_num [h]
    --> h : ¬r = 0
    rw [intervalIntegral.integral_comp_mul_left _ h]; simp [Real.sinc,h]; /-> ⊢ r⁻¹ * (Real.sin r + Real.sin r) = 2 * (Real.sin r / r) -/ ring
  have a := (((hasDerivAt_pow 2 (1:ℝ)).fun_mul (d (fun t=>Real.cos (r*t)) (by fun_prop))).fun_sub (d (fun t=>t^2*Real.cos (r*t)) (by fun_prop))).const_mul Real.pi
  --> a : HasDerivAt (fun y => Real.pi * ((y ^ 2 * ∫ (t : ℝ) in -y..y, Real.cos (r * t)) - ∫ (t : ℝ) in -y..y, t ^ 2 * Real.cos (r * t))) (Real.pi * ((↑2 * 1 ^ (2 - 1) * ∫ (t : ℝ) in -1..1, Real.cos (r * t)) + 1 ^ 2 * (Real.cos (r * 1) + Real.cos (r * -1)) - (1 ^ 2 * Real.cos (r * 1) + (-1) ^ 2 * Real.cos (r * -1)))) 1
  refine (a.congr_deriv (by rw [s]; simp; ring)).congr_of_eventuallyEq (.of_forall fun R=>?_)
  --> R : ℝ
  --> ⊢ … R = (fun y => Real.pi * ((y ^ 2 * ∫ (t : ℝ) in -y..y, Real.cos (r * t)) - ∫ (t : ℝ) in -y..y, t ^ 2 * Real.cos (r * t))) R
  beta_reduce
  --> ⊢ … = Real.pi * ((R ^ 2 * ∫ (t : ℝ) in -R..R, Real.cos (r * t)) - ∫ (t : ℝ) in -R..R, t ^ 2 * Real.cos (r * t))
  rw [←intervalIntegral.integral_const_mul,←intervalIntegral.integral_sub,←intervalIntegral.integral_const_mul]
  --> ⊢ … = ∫ (x : ℝ) in -R..R, Real.pi * (R ^ 2 * Real.cos (r * x) - x ^ 2 * Real.cos (r * x))
  · congr 1; ext; /-> ⊢ Real.pi * (R ^ 2 - x✝ ^ 2) * Real.cos (r * x✝) = Real.pi * (R ^ 2 * Real.cos (r * x✝) - x✝ ^ 2 * Real.cos (r * x✝)) -/ ring
  --> ⊢ IntervalIntegrable (fun x => R ^ 2 * Real.cos (r * x)) volume (-R) R
  all_goals exact Continuous.intervalIntegrable (by fun_prop) _ _
lemma psd (x:Fin 38→Space) : 0≤∑ i,∑ j,Real.sinc ‖x i-x j‖ := by
  rw [←Fintype.sum_prod_type']
  --> ⊢ 0 ≤ ∑ x_1, Real.sinc ‖x x_1.1 - x x_1.2‖
  have d := HasDerivAt.fun_sum (u:=Finset.univ) fun (p:Fin 38×Fin 38) _=>der ‖x p.1-x p.2‖
  --> d : HasDerivAt (fun y => ∑ i, ∫ (t : ℝ) in -y..y, Real.pi * (y ^ 2 - t ^ 2) * Real.cos (‖x i.1 - x i.2‖ * t)) (∑ i, 4 * Real.pi * Real.sinc ‖x i.1 - x i.2‖) 1
  rw [←Finset.mul_sum] at d
  --> d : HasDerivAt … (4 * Real.pi * ∑ i, Real.sinc ‖x i.1 - x i.2‖) 1
  refine nonneg_of_mul_nonneg_right ?_ (show 0<4*Real.pi by positivity)
  --> ⊢ 0 ≤ 4 * Real.pi * ∑ x_1, Real.sinc ‖x x_1.1 - x x_1.2‖
  rw [←d.hasDerivWithinAt.derivWithin (uniqueDiffOn_Ioi 0 1 (by simp))]
  --> ⊢ 0 ≤ derivWithin (fun y => ∑ i, ∫ (t : ℝ) in -y..y, Real.pi * (y ^ 2 - t ^ 2) * Real.cos (‖x i.1 - x i.2‖ * t)) (Set.Ioi 0) 1
  apply MonotoneOn.derivWithin_nonneg
  --> ⊢ MonotoneOn … (Set.Ioi 0)
  intro a ha b hb h
  --> a : ℝ;  ha : a ∈ Set.Ioi 0;  b : ℝ;  hb : b ∈ Set.Ioi 0;  h : a ≤ b
  --> ⊢ … a ≤ (fun y => ∑ i, ∫ (t : ℝ) in -y..y, Real.pi * (y ^ 2 - t ^ 2) * Real.cos (‖x i.1 - x i.2‖ * t)) b
  simp only [←sli a _ ha,←sli b _ hb,←rot]
  --> ⊢ ∑ x_1, ∫ (k : Space) in Metric.ball 0 a, Real.cos (inner ℝ (x x_1.1 - x x_1.2) k) ≤ ∑ x_1, ∫ (k : Space) in Metric.ball 0 b, Real.cos (inner ℝ (x x_1.1 - x x_1.2) k)
  rw [←integral_finset_sum _ (fun _ _=>ib (by fun_prop) a),←integral_finset_sum _ (fun _ _=>ib (by fun_prop) b)]
  --> ⊢ ∫ (a : Space) in Metric.ball 0 a, ∑ i, Real.cos (inner ℝ (x i.1 - x i.2) a) ≤ ∫ (a : Space) in Metric.ball 0 b, ∑ i, Real.cos (inner ℝ (x i.1 - x i.2) a)
  refine setIntegral_mono_set (ib (by fun_prop) b) (.of_forall fun k=>?_) (Metric.ball_subset_ball h).eventuallyLE
  --> k : Space  ⊢ 0 k ≤ (fun a => ∑ i, Real.cos (inner ℝ (x i.1 - x i.2) a)) k
  simp only [Pi.zero_apply,Fintype.sum_prod_type,inner_sub_left,Real.cos_sub,Finset.sum_add_distrib,←Finset.mul_sum,←Finset.sum_mul]
  --> ⊢ 0 ≤ (∑ i, Real.cos (inner ℝ (x i) k)) * ∑ i, Real.cos (inner ℝ (x i) k) + (∑ i, Real.sin (inner ℝ (x i) k)) * ∑ i, Real.sin (inner ℝ (x i) k)
  exact add_nonneg (mul_self_nonneg _) (mul_self_nonneg _)
lemma gv (S:Particles 38) (f) (l:∀ x,0≤f x) (u:∀ x,f x≤(1444:ℝ)) : 0≤S.groundValue (mean f) ∧ S.groundValue (mean f)≤1444 := by
  have p (ψ:(Fin 38→Space)→ℝ) (x) := mul_nonneg (l x) (sq_nonneg (ψ x))
  --> p : ∀ (ψ : (Fin 38 → Space) → ℝ) (x : Fin 38 → Space), 0 ≤ f x * ψ x ^ 2
  have U (ψ) (h:S.IsState ψ) : mean f ψ≤1444 := by
    have := integral_mono_of_nonneg (.of_forall (p ψ)) ((integrable_of_integral_eq_one h.2.2.2).const_mul 1444) (.of_forall fun x=>mul_le_mul_of_nonneg_right (u x) (sq_nonneg _))
    --> this : ∫ (a : Fin 38 → Space), f a * ψ a ^ 2 ≤ ∫ (a : Fin 38 → Space), 1444 * ψ a ^ 2
    rwa [integral_const_mul,h.2.2.2,mul_one] at this
  unfold Particles.groundValue
  --> ⊢ 0 ≤ sSup {a | ∃ ε > 0, ∀ (ψ : (Fin 38 → Space) → ℝ), S.IsState ψ → S.energy ψ ≤ S.groundEnergy + ε → a ≤ mean f ψ} ∧ sSup {a | ∃ ε > 0, ∀ (ψ : (Fin 38 → Space) → ℝ), S.IsState ψ → S.energy ψ ≤ S.groundEnergy + ε → a ≤ mean f ψ} ≤ 1444
  set T := {a | ∃ ε > 0, ∀ ψ, S.IsState ψ → S.energy ψ ≤ S.groundEnergy + ε → a ≤ mean f ψ}
  --> ⊢ 0 ≤ sSup T ∧ sSup T ≤ 1444
  by_cases b:BddAbove T
  --> b : BddAbove T
  · refine ⟨le_csSup b ⟨1,one_pos,fun ψ _ _=>integral_nonneg (p ψ)⟩,Real.sSup_le ?_ (by norm_num)⟩
    --> ⊢ ∀ x ∈ T, x ≤ 1444
    rintro a ⟨e,he,h⟩
    --> a e : ℝ;  he : e > 0
    --> h : ∀ (ψ : (Fin 38 → Space) → ℝ), S.IsState ψ → S.energy ψ ≤ S.groundEnergy + e → a ≤ mean f ψ
    --> ⊢ a ≤ 1444
    by_contra n
    --> n : ¬a ≤ 1444  ⊢ False
    have : sSup T+1 ≤ sSup T := le_csSup b ⟨e,he,fun ψ s t=>(n ((h ψ s t).trans (U ψ s))).elim⟩
    linarith
  --> b : ¬BddAbove T
  · simp [Real.sSup_of_not_bddAbove b]
theorem main : Facts → Claim (0.0) ∧ ¬Claim (1444.000000000000001) := by
  intro _
  --> a✝ : Facts
  have h : 0≤quantity ∧ quantity≤1444 := by
    apply gv <;> intro x
    --> x : Fin 38 → Space  ⊢ 0 ≤ ∑ i, ∑ j, Real.sinc (0.74 * ‖x i - x j‖)
    · have := psd fun i=>(0.74:ℝ) • x i
      --> this : 0 ≤ ∑ i, ∑ j, Real.sinc ‖0.74 • x i - 0.74 • x j‖
      simpa only [←smul_sub,norm_smul_of_nonneg (show (0:ℝ)≤0.74 by norm_num)] using this
    --> x : Fin 38 → Space  ⊢ ∑ i, ∑ j, Real.sinc (0.74 * ‖x i - x j‖) ≤ 1444
    · exact (Finset.sum_le_sum fun i _=>Finset.sum_le_sum fun j _=>Real.sinc_le_one _).trans (by norm_num)
  unfold Claim
  --> ⊢ 0.0 ≤ quantity ∧ ¬1444.000000000000001 ≤ quantity
  constructor <;> norm_num <;> linarith [h.1,h.2]
```
